# Energy of a chain of 5 units of nylon 6 (C₃₀H₅₇N₅O₅): bounds proved in Lean

## Problem

I want rigorous lower and upper bounds on the ground-state energy of a chain of 5 units of nylon 6 (C₃₀H₅₇N₅O₅), in hartree. It has 312 electrons, whose total spin is free. The Hamiltonian is the nonrelativistic Coulomb one, with fixed point nuclei, and the energy includes their repulsion. The Lean file below gives their positions in bohr.

## Result

The exact value is between -2734.19 and -1785.30. The bounds differ by 35% of the size of the lower one.

## The claim in Lean 4

```lean
import Mathlib

open MeasureTheory

abbrev Space := EuclideanSpace ℝ (Fin 3)

/-- `N` quantum particles: their masses, their potential energy, and a condition on their wave function. -/
structure Particles (N : ℕ) where
  mass : Fin N → ℝ
  potential : (Fin N → Space) → ℝ
  Allowed : ((Fin N → Space) → ℝ) → Prop

def Particles.IsState {N : ℕ} (S : Particles N) (ψ : (Fin N → Space) → ℝ) : Prop :=
  ContDiff ℝ (⊤ : ℕ∞) ψ ∧ HasCompactSupport ψ ∧ S.Allowed ψ ∧ ∫ x, ψ x ^ 2 = 1

noncomputable def kinetic {N : ℕ} (mass : Fin N → ℝ) (ψ : (Fin N → Space) → ℝ)
    (x : Fin N → Space) : ℝ :=
  ∑ i, ∑ k, fderiv ℝ ψ x (Pi.single i (EuclideanSpace.single k 1)) ^ 2 / (2 * mass i)

noncomputable def Particles.energy {N : ℕ} (S : Particles N) (ψ : (Fin N → Space) → ℝ) : ℝ :=
  ∫ x, (kinetic S.mass ψ x + S.potential x * ψ x ^ 2)

noncomputable def Particles.groundEnergy {N : ℕ} (S : Particles N) : ℝ :=
  sInf (S.energy '' {ψ | S.IsState ψ})

/-- The Pauli principle for electrons, of which the first `up` have spin up and the rest spin down. -/
def Pauli {N : ℕ} (up : ℕ) (ψ : (Fin N → Space) → ℝ) : Prop :=
  ∀ i j : Fin N, i ≠ j → (i.val < up ↔ j.val < up) → ∀ x, ψ (x ∘ Equiv.swap i j) = -ψ x

/-- The Coulomb energy of electrons at `x`, among nuclei given as (charge, position). -/
noncomputable def coulomb {N : ℕ} (nuclei : List (ℝ × Space)) (x : Fin N → Space) : ℝ :=
  ∑ i, ((∑ j ∈ Finset.Iio i, 1 / ‖x i - x j‖) - (nuclei.map fun n => n.1 / ‖x i - n.2‖).sum)

/-- The Coulomb repulsion of the nuclei, with each pair counted once. -/
noncomputable def nuclearRepulsion : List (ℝ × Space) → ℝ
  | [] => 0
  | n :: rest => (rest.map fun m => n.1 * m.1 / ‖n.2 - m.2‖).sum + nuclearRepulsion rest

/-- `N` electrons, `up` of them with spin up, among fixed nuclei. -/
noncomputable def molecule (N up : ℕ) (nuclei : List (ℝ × Space)) : Particles N where
  mass _ := 1
  potential x := coulomb nuclei x + nuclearRepulsion nuclei
  Allowed := Pauli up

/-- The same particles, with a further condition on their wave function. -/
def Particles.restrict {N : ℕ} (S : Particles N) (P : ((Fin N → Space) → ℝ) → Prop) : Particles N :=
  { S with Allowed := fun ψ => S.Allowed ψ ∧ P ψ }

/-- The same particles, with `V` added to their potential energy. -/
def Particles.perturb {N : ℕ} (S : Particles N) (V : (Fin N → Space) → ℝ) : Particles N :=
  { S with potential := fun x => S.potential x + V x }

/-- The energy levels, by the min-max principle. They are counted from 0, with multiplicity. -/
noncomputable def Particles.level {N : ℕ} (S : Particles N) (k : ℕ) : ℝ :=
  sInf {E | ∃ ψ : Fin (k + 1) → (Fin N → Space) → ℝ, ∀ c : Fin (k + 1) → ℝ, ∑ a, c a ^ 2 = 1 →
    S.IsState (∑ a, c a • ψ a) ∧ S.energy (∑ a, c a • ψ a) ≤ E}

noncomputable def mean {N : ℕ} (f ψ : (Fin N → Space) → ℝ) : ℝ :=
  ∫ x, f x * ψ x ^ 2

/-- The value of `A` in the ground state, or its least value if there are several: the lower limit of
`A ψ` as the energy of `ψ` tends to the lowest. -/
noncomputable def Particles.groundValue {N : ℕ} (S : Particles N) (A : ((Fin N → Space) → ℝ) → ℝ) : ℝ :=
  sSup {a | ∃ ε > 0, ∀ ψ, S.IsState ψ → S.energy ψ ≤ S.groundEnergy + ε → a ≤ A ψ}

noncomputable def nuclei : List (ℝ × Space) :=
  [(7, !₂[-0.998, 6.65, -30.073]), (6, !₂[-0.517, 5.96, -27.448]), (6, !₂[-0.467, 3.087, -27.163]),
   (6, !₂[0.263, 2.207, -24.502]), (6, !₂[-1.64, 2.994, -22.465]), (6, !₂[-0.995, 1.878, -19.878]),
   (6, !₂[-1.627, -0.913, -19.646]), (8, !₂[-2.8, -2.106, -21.246]), (7, !₂[-0.789, -1.95, -17.399]),
   (6, !₂[-0.997, -4.645, -16.952]), (6, !₂[-0.873, -5.315, -14.146]), (6, !₂[1.728, -4.807, -12.981]),
   (6, !₂[1.998, -5.839, -10.291]), (6, !₂[0.226, -4.578, -8.39]), (6, !₂[0.711, -5.466, -5.705]),
   (8, !₂[2.344, -7.005, -5.134]), (7, !₂[-0.885, -4.35, -3.974]), (6, !₂[-0.729, -4.897, -1.296]),
   (6, !₂[1.376, -3.387, -0.019]), (6, !₂[1.413, -3.862, 2.831]), (6, !₂[3.681, -2.674, 4.188]),
   … (24 more lines like those above)
   (1, !₂[-3.981, -3.735, 23.877]), (1, !₂[1.467, -2.102, 25.032]), (1, !₂[-1.31, -0.646, 26.225]),
   (1, !₂[0.584, -3.532, 29.46])]

noncomputable def quantity : ℝ :=
  (molecule 312 156 nuclei).groundEnergy

def Claim (bound : ℝ) : Prop :=
  bound ≤ quantity
```

## Numerical facts

These assertions were checked in ball arithmetic. The proof assumes them, as the proposition `Facts` about exact real numbers, with their definitions in the namespace `Numerics`. A body of `...` stands for an array in the certificate.

```python
# Left out here: 62 repetitive lines, which define qm_gauss_derivative, qm_gauss_coefficient, qm_boys_down, qm_hermite_coulomb, qm_expansion, qm_product, qm_overlap, qm_slopes, qm_triple.

def ZZ(a: Nat) -> Real:
    return real(7) if a == 0 else real(6) if a == 1 else real(6) if a == 2 else real(6) if a == 3 else real(6) if a == 4 else real(6) if a == 5 else real(6) if a == 6 else real(8) if a == 7 else real(7) if a == 8 else real(6) if a == 9 else real(6) if a == 10 else real(6) if a == 11 else real(6) if a == 12 else real(6) if a == 13 else real(6) if a == 14 else real(8) if a == 15 else real(7) if a == 16 else real(6) if a == 17 else real(6) if a == 18 else real(6) if a == 19 else real(6) if a == 20 else real(6) if a == 21 else real(6) if a == 22 else real(8) if a == 23 else real(7) if a == 24 else real(6) if a == 25 else real(6) if a == 26 else real(6) if a == 27 else real(6) if a == 28 else real(6) if a == 29 else real(6) if a == 30 else real(8) if a == 31 else real(7) if a == 32 else real(6) if a == 33 else real(6) if a == 34 else real(6) if a == 35 else real(6) if a == 36 else real(6) if a == 37 else real(6) if a == 38 else real(8) if a == 39 else real(1) if a == 40 else real(1) if a == 41 else real(1) if a == 42 else real(1) if a == 43 else real(1) if a == 44 else real(1) if a == 45 else real(1) if a == 46 else real(1) if a == 47 else real(1) if a == 48 else real(1) if a == 49 else real(1) if a == 50 else real(1) if a == 51 else real(1) if a == 52 else real(1) if a == 53 else real(1) if a == 54 else real(1) if a == 55 else real(1) if a == 56 else real(1) if a == 57 else real(1) if a == 58 else real(1) if a == 59 else real(1) if a == 60 else real(1) if a == 61 else real(1) if a == 62 else real(1) if a == 63 else real(1) if a == 64 else real(1) if a == 65 else real(1) if a == 66 else real(1) if a == 67 else real(1) if a == 68 else real(1) if a == 69 else real(1) if a == 70 else real(1) if a == 71 else real(1) if a == 72 else real(1) if a == 73 else real(1) if a == 74 else real(1) if a == 75 else real(1) if a == 76 else real(1) if a == 77 else real(1) if a == 78 else real(1) if a == 79 else real(1) if a == 80 else real(1) if a == 81 else real(1) if a == 82 else real(1) if a == 83 else real(1) if a == 84 else real(1) if a == 85 else real(1) if a == 86 else real(1) if a == 87 else real(1) if a == 88 else real(1) if a == 89 else real(1) if a == 90 else real(1) if a == 91 else real(1) if a == 92 else real(1) if a == 93 else real(1) if a == 94 else real(1) if a == 95 else real(1)
# Left out here: 2 repetitive lines, which define XX.

def dis(a: Nat, b: Nat) -> Real:
    return sqrt(sum((XX(a,k)-XX(b,k))**2 for k in range(3)))
NR = sum(ZZ(a)*ZZ(b)/dis(a,b) for a in range(97) for b in range(a))

def ty(a: Nat) -> Nat: ...
def DD(a: Nat, b: Nat) -> Nat: ...
def vv(a: Nat) -> Real: ...
def aa(a: Nat) -> Real: ...
def cc(a: Nat) -> Real: ...
def ss(a: Nat) -> Real: ...
def ww() -> Real: ...
def rho() -> Real: ...
def FF0(a: Nat, k: Nat) -> Real: ...
def FF(a: Nat, k: Nat) -> Real:
    return FF0(ty(a),k)
def FM0(a: Nat, k: Nat) -> Real: ...
def FM(a: Nat, k: Nat) -> Real:
    return FM0(ty(a),k)
def GG0(a: Nat, k: Nat) -> Real: ...
def GG(a: Nat, k: Nat) -> Real:
    return GG0(ty(a),k)
def GM0(a: Nat, k: Nat) -> Real: ...
def GM(a: Nat, k: Nat) -> Real:
    return GM0(ty(a),k)
def ga(a: Nat, r: Real) -> Real:
    return exp(-2*aa(a)*r**2)
def mu(a: Nat) -> Real:
    return 1/sqrt(ww()+vv(a))
def NN(a: Nat, l: Real, u: Real) -> Real:
    return ZZ(a)*(1-erf(mu(a)*l))-cc(a)*ss(a)*ga(a,u)
def HH(a: Nat, l: Real, u: Real) -> Real:
    return cc(a)*((ss(a)**2/8+3*aa(a))*ga(a,l)-2*aa(a)**2*l**2*ga(a,u))
def gr(k: Nat) -> Real:
    return real(k)/500
def sof(m: Real, s: Real) -> Real:
    return 2*m/sqrt(pi)*boys(0,m**2*s)
def wt(a: Nat) -> Real:
    return cc(a)*(3*ss(a)**5/(8*pi))
def nm(a: Nat) -> Real:
    return exp(2*aa(a)*(1.5/ss(a))**2)*(pi/(ss(a)+2*aa(a)*(1.5/ss(a)))**3)
SE = sum(ZZ(a)*sof(1/sqrt(vv(a)+vv(b)),sum((XX(a,k)-XX(b,k))**2 for k in range(3)))*ZZ(b) for a in range(97) for b in range(97))
LB = NR-SE/2-312*(rho()+1/sqrt(2*pi*ww()))-2*sum(wt(a)*nm(a) for a in range(97))
assert 0<ww()
assert all(0<vv(a) and 0<aa(a) and 0<cc(a) and 0<ss(a) and 0<ZZ(a) for a in range(97))
assert all(a==b or gr(DD(a,b))<=dis(a,b) for a in range(97) for b in range(97))
assert all(sum((FF(a,k) if b==a else FM(b,min(5000,max(k,DD(a,b)-k-1)) )) for b in range(97))<=rho() for a in range(97) for k in range(5001))
assert all(FF(a,k)<=FM(a,k) and FM(a,min(5000,k+1))<=FM(a,k) for a in range(97) for k in range(5001))
assert all(sum((GG(a,k) if b==a else GM(b,min(5000,max(k,DD(a,b)-k-1)) )) for b in range(97))<=1 for a in range(97) for k in range(5001))
assert all(GG(a,k)<=GM(a,k) and GM(a,min(5000,k+1))<=GM(a,k) for a in range(97) for k in range(5001))
assert all(cc(a)*ga(a,gr(k))<=GG(a,k) and NN(a,gr(k),gr(k+1))<=(FF(a,k)-HH(a,gr(k),gr(k+1)))*gr(k) and NN(a,gr(k),gr(k+1))<=(FF(a,k)-HH(a,gr(k),gr(k+1)))*gr(k+1) for a in range(97) for k in range(5001))
assert all(0<=FF(a,5000) and ZZ(a)*(1-erf(mu(a)*gr(5000)))<=FF(a,5000)*gr(5000) and ss(a)**2/8+3*aa(a)<=2*aa(a)**2*gr(5000)**2 for a in range(97))

def nb() -> Nat: ...
def ex(p: Nat) -> Real: ...
def AA(p: Nat, k: Nat) -> Real: ...
def CC(i: Nat, p: Nat) -> Real: ...
MM = nb()
@table(MM,MM)
def SS(p: Nat, q: Nat) -> Real:
    return prod(qm_overlap(ex(p),AA(p,k),0,ex(q),AA(q,k),0) for k in range(3))
@table(156,MM)
def SC(i: Nat, p: Nat) -> Real:
    return sum(SS(p,q)*CC(i,q) for q in range(MM))
@table(156,156)
def WW(i: Nat, j: Nat) -> Real:
    return sum(CC(j,p)*SC(i,p) for p in range(MM))-sum(WW(k,j)*WW(k,i)/WW(k,k) for k in range(i))
@table(156,MM)
def UU(i: Nat, p: Nat) -> Real:
    return (CC(i,p)-sum(WW(k,i)/sqrt(WW(k,k))*UU(k,p) for k in range(i)))/sqrt(WW(i,i))
@table(MM,MM)
def PP(p: Nat, q: Nat) -> Real:
    return sum(UU(i,p)*UU(i,q) for i in range(156))
@table(MM,MM,3)
def QQ(p: Nat, q: Nat, k: Nat) -> Real:
    return (ex(p)*AA(p,k)+ex(q)*AA(q,k))/(ex(p)+ex(q))
@table(MM,MM)
def ee(p: Nat, q: Nat) -> Real:
    return ex(p)+ex(q)
@table(MM,MM)
def KK(p: Nat, q: Nat) -> Real:
    return prod(qm_product(ex(p),AA(p,k),0,ex(q),AA(q,k),0,0) for k in range(3))/ee(p,q)
def RR(p: Nat, q: Nat, r: Nat, s: Nat) -> Real:
    return sqrt(pi/(ee(p,q)+ee(r,s)))*boys(0,ee(p,q)*ee(r,s)/(ee(p,q)+ee(r,s))*sum((QQ(p,q,k)-QQ(r,s,k))**2 for k in range(3)))
def TT(p: Nat, q: Nat, r: Nat, s: Nat) -> Real:
    return (2*PP(p,q)*PP(r,s)-PP(p,s)*PP(q,r))*RR(p,q,r,s)*(KK(p,q)*KK(r,s))
def kin(p: Nat, q: Nat) -> Real:
    return sum(prod((qm_slopes(ex(p),AA(p,j),0,ex(q),AA(q,j),0) if j==k else qm_overlap(ex(p),AA(p,j),0,ex(q),AA(q,j),0)) for j in range(3))/2 for k in range(3))
def att(p: Nat, q: Nat, a: Nat) -> Real:
    return 2*pi*KK(p,q)*boys(0,ee(p,q)*sum((QQ(p,q,k)-XX(a,k))**2 for k in range(3)))
E1 = sum((PP(p,q)+PP(p,q))*(kin(p,q)-sum(ZZ(a)*att(p,q,a) for a in range(97))) for p in range(MM) for q in range(MM))
@table(MM,MM)
def sm(p: Nat, q: Nat) -> Nat:
    return 0 if abs(KK(p,q))<=1/real(10)**17 else 1
def row(p: Nat, q: Nat) -> Real:
    return 0 if sm(p,q)==0 else sum((0 if sm(r,s)==0 else TT(p,q,r,s)) for r in range(MM) for s in range(MM))
def wtSym(p: Nat, q: Nat) -> Nat:
    return 2 if q<p else (1 if p==q else 0)
def HHSym(p: Nat, q: Nat, r: Nat, s: Nat) -> Real:
    return (2*PP(p,q)*PP(r,s)-(PP(p,s)*PP(q,r)+PP(q,s)*PP(p,r))/2)*RR(p,q,r,s)*(KK(p,q)*KK(r,s))
def fast(p: Nat, q: Nat) -> Real:
    return 0 if sm(p,q)*wtSym(p,q)==0 else sum((0 if wtSym(p,r)==0 else sum((0 if sm(r,s)==0 else (0 if wtSym(r,s)==0 else real(wtSym(p,q)*wtSym(r,s)*wtSym(p,r))*HHSym(p,q,r,s))) for s in range(MM))) for r in range(MM))
E2 = sum(fast(p,q)+real(MM)*(real(MM)*(1/real(10)**12)) for p in range(MM) for q in range(MM))
UB = NR+E1+2*pi**2*E2
assert all(1/16<=ex(p) for p in range(MM))
assert all(0<WW(i,i) for i in range(156))
assert all(abs(PP(p,q))<=30 and abs(KK(p,q))<=8 for p in range(MM) for q in range(MM))

assert -real(273419)/100<=LB
assert UB< -real(178530)/100
```

The certificate's arrays, by value or by size: vv: 97; aa: 97; cc: 97; ss: 97; ww = 0.1621314055357361; rho = 1.0261821687899395; FF0: 4 × 5001; GG0: 4 × 5001; FM0: 4 × 5001; GM0: 4 × 5001; ex: 341; AA: 341 × 3; CC: 156 × 341; DD: 97 × 97; ty: 97; nb = 341.

## Proof

Comments that start with `-->` or `/->` are Lean's own output: what is new in the first goal and its hypotheses before the next tactic, apart from very long entries. In them, … is a subterm that hasn't changed since that goal or hypothesis was last shown.

```lean
-- Left out here: 1299 repetitive declarations (Config, unit, unitOf, …, admits_confined).
section
section
open QM Numerics Finset
noncomputable def RN (a:ℕ):Space := !₂[XX a 0,XX a 1,XX a 2]
lemma nuc : nuclei=nucleiOf 97 ZZ XX := by rfl
lemma nrep : nuclearRepulsion nuclei=NR := by rw [nuc,nuclearRepulsion_nucleiOf];rfl
lemma nsq (a b) : ‖RN a-RN b‖^2=∑ k∈range 3,(XX a k-XX b k)^2 := by
  simp [EuclideanSpace.norm_sq_eq,RN,Fin.sum_univ_three,sum_range_succ]
end
end

-- Module Lo
def Lo.Facts : Prop :=
  ((0 : ℝ) < (Numerics.«ww»)) ∧
  (∀ «a» : ℕ, «a» < (97 : ℕ) → (((0 : ℝ) < (Numerics.«vv» «a»)) ∧ (((0 : ℝ) < (Numerics.«aa» «a»)) ∧ (((0 : ℝ) < (Numerics.«cc» «a»)) ∧ (((0 : ℝ) < (Numerics.«ss» «a»)) ∧ ((0 : ℝ) < (Numerics.«ZZ» «a»))))))) ∧
  (∀ «a» : ℕ, «a» < (97 : ℕ) → (∀ … (the rest restates the numerics in Lean)
section
section
open QM Numerics Finset Real
noncomputable def bn (r:ℝ):ℕ := min 5000 ⌊r*500⌋₊
lemma bn1 (r):bn r<5001 := by unfold bn;/-> ⊢ min 5000 ⌊r * 500⌋₊ < 5001 -/ omega
lemma bn2 {r} (h:0≤ r):gr (bn r)≤ r := by
  have:(bn r:ℝ)≤ r*500 := (Nat.le_floor_iff (by positivity)).1 (min_le_right _ _)
  unfold gr;/-> ⊢ ↑(bn r) / 500 ≤ r -/ linarith
lemma cover {F M:ℕ→ℕ→ℝ} {c:ℝ} (d:∀a<97,∀b<97,a=b ∨ gr (DD a b)≤ dis a b)
 (h:∀a<97,∀k<5001,∑ b∈range 97,(if b=a then F a k else M b (min 5000 (max k (DD a b-k-1))))≤ c)
 (m:∀a<97,∀k<5001,F a k≤M a k ∧ M a (min 5000 (k+1))≤M a k) (x:Space):∑a∈range 97,F a (bn ‖x-RN a‖)≤ c := by
  obtain ⟨a,ha,n⟩:=exists_min_image (range 97) (fun a=>‖x-RN a‖) ⟨0,by simp⟩
  --> a : ℕ;  ha : a ∈ range 97;  n : ∀ x' ∈ range 97, ‖x - RN a‖ ≤ ‖x - RN x'‖
  rw [mem_range] at ha
  --> ha : a < 97
  refine le_trans (sum_le_sum fun b hb=>?_) (h a ha _ (bn1 ‖x-RN a‖))
  --> b : ℕ;  hb : b ∈ range 97
  --> ⊢ F b (bn ‖x - RN b‖) ≤ if b = a then F a (bn ‖x - RN a‖) else M b (min 5000 (max (bn ‖x - RN a‖) (DD a b - bn ‖x - RN a‖ - 1)))
  have n:=n b hb
  --> n : ‖x - RN a‖ ≤ ‖x - RN b‖
  rw [mem_range] at hb
  --> hb : b < 97
  split_ifs with e
  --> e : b = a  ⊢ F b (bn ‖x - RN b‖) ≤ F a (bn ‖x - RN a‖)
  · rw [e]
  --> e : ¬b = a  ⊢ F b (bn ‖x - RN b‖) ≤ M b (min 5000 (max (bn ‖x - RN a‖) (DD a b - bn ‖x - RN a‖ - 1)))
  have an:Antitone fun k=>M b (min 5000 k) := antitone_nat_of_succ_le fun k=>by
    --> k : ℕ  ⊢ M b (min 5000 (k + 1)) ≤ M b (min 5000 k)
    have:=(m b hb (min 5000 k) (by omega)).2
    --> this : M b (min 5000 (min 5000 k + 1)) ≤ M b (min 5000 k)
    rwa [show min 5000 (min 5000 k+1)=min 5000 (k+1) by omega] at this
  have d:=(d a ha b hb).resolve_left (Ne.symm e)
  --> d : gr (DD a b) ≤ dis a b
  rw [dis,←nsq,sqrt_sq (norm_nonneg _),gr] at d
  --> d : ↑(DD a b) / 500 ≤ ‖RN a - RN b‖
  have t:=dist_triangle_left (RN a) (RN b) x
  --> t : dist (RN a) (RN b) ≤ dist x (RN a) + dist x (RN b)
  simp only [dist_eq_norm] at t
  --> t : ‖RN a - RN b‖ ≤ ‖x - RN a‖ + ‖x - RN b‖
  have i:⌊‖x-RN a‖*500⌋₊≤⌊‖x-RN b‖*500⌋₊ := by gcongr
  have j:DD a b<⌊‖x-RN a‖*500⌋₊+⌊‖x-RN b‖*500⌋₊+2 := by
    rw [←Nat.cast_lt (α:=ℝ)];push_cast
    --> ⊢ ↑(DD a b) < ↑⌊‖x - RN a‖ * 500⌋₊ + ↑⌊‖x - RN b‖ * 500⌋₊ + 2
    linarith [Nat.lt_floor_add_one (‖x-RN a‖*500),Nat.lt_floor_add_one (‖x-RN b‖*500)]
  refine (m b hb _ (bn1 _)).1.trans ?_
  --> ⊢ M b (bn ‖x - RN b‖) ≤ M b (min 5000 (max (bn ‖x - RN a‖) (DD a b - bn ‖x - RN a‖ - 1)))
  have:=@an (min 5000 (max (bn ‖x-RN a‖) (DD a b-bn ‖x-RN a‖-1))) ⌊‖x-RN b‖*500⌋₊ (by unfold bn;/-> ⊢ min 5000 (max (min 5000 ⌊‖x - RN a‖ * 500⌋₊) (DD a b - min 5000 ⌊‖x - RN a‖ * 500⌋₊ - 1)) ≤ ⌊‖x - RN b‖ * 500⌋₊ -/ omega)
  --> this : (fun k => M b (min 5000 k)) ⌊‖x - RN b‖ * 500⌋₊ ≤ (fun k => M b (min 5000 k)) (min 5000 (max (bn ‖x - RN a‖) (DD a b - bn ‖x - RN a‖ - 1)))
  simp only [←min_assoc,min_self] at this
  --> this : M b (min 5000 ⌊‖x - RN b‖ * 500⌋₊) ≤ M b (min 5000 (max (bn ‖x - RN a‖) (DD a b - bn ‖x - RN a‖ - 1)))
  exact this
lemma erfm {x y:ℝ} (h:x≤ y):erf x≤ erf y := by
  have:=softCoulomb_mono 1 h
  simpa [softCoulomb_eq_erf _ one_ne_zero] using this
lemma gam {a l r} (h:0< aa a) (p:0≤ l) (q:l≤ r):ga a r≤ ga a l := by
  simp only [ga,neg_mul];/-> ⊢ rexp (-(2 * aa a * r ^ 2)) ≤ rexp (-(2 * aa a * l ^ 2)) -/ gcongr
lemma radl (h:Lo.Facts) {a r} (ha:a<97) (hr:0< r):
 ZZ a/r-ZZ a*softCoulomb (mu a) r-cc a*ss a*ga a r/r+HH a r r≤FF a (bn r) := by
  obtain ⟨-,p,-,-,-,-,-,b,t,-⟩:=h
  --> p : ∀ a < 97, 0 < vv a ∧ 0 < aa a ∧ 0 < cc a ∧ 0 < ss a ∧ 0 < ZZ a
  --> b : ∀ a < 97, ∀ k < 5001, cc a * ga a (gr k) ≤ GG a k ∧ NN a (gr k) (gr (k + 1)) ≤ (FF a k - HH a (gr k) (gr (k + 1))) * gr k ∧ NN a (gr k) (gr (k + 1)) ≤ (FF a k - HH a (gr k) (gr (k + 1))) * gr (k + 1)
  --> t : ∀ a < 97, 0 ≤ FF a 5000 ∧ ZZ a * (1 - erf (mu a * gr 5000)) ≤ FF a 5000 * gr 5000 ∧ ss a ^ 2 / 8 + 3 * aa a ≤ 2 * aa a ^ 2 * gr 5000 ^ 2
  obtain ⟨_,A,C,S,Z⟩:=p a ha
  --> left✝ : 0 < vv a;  A : 0 < aa a;  C : 0 < cc a;  S : 0 < ss a;  Z : 0 < ZZ a
  have l:=bn2 hr.le
  --> l : gr (bn r) ≤ r
  have l0:0≤ gr (bn r) := by unfold gr;/-> ⊢ 0 ≤ ↑(bn r) / 500 -/ positivity
  have g (r):0< ga a r := exp_pos _
  have g0:=g r
  --> g0 : 0 < ga a r
  have e:=erfm (mul_le_mul_of_nonneg_left l (show 0≤ mu a by unfold mu;/-> ⊢ 0 ≤ 1 / √(ww + vv a) -/ positivity))
  --> e : erf (mu a * gr (bn r)) ≤ erf (mu a * r)
  suffices NN a r r/r≤FF a (bn r)-HH a r r by
    --> this : NN a r r / r ≤ FF a (bn r) - HH a r r
    rw [softCoulomb_eq_erf _ hr.ne'];unfold NN at this;/-> this : (ZZ a * (1 - erf (mu a * r)) - cc a * ss a * ga a r) / r ≤ FF a (bn r) - HH a r r  ⊢ ZZ a / r - ZZ a * (erf (mu a * r) / r) - cc a * ss a * ga a r / r + HH a r r ≤ FF a (bn r) -/ linear_combination this
  rw [div_le_iff₀ hr]
  --> ⊢ NN a r r ≤ (FF a (bn r) - HH a r r) * r
  by_cases k:bn r=5000
  --> k : bn r = 5000
  · rw [k] at l l0 e ⊢
    --> l : gr 5000 ≤ r;  l0 : 0 ≤ gr 5000;  e : erf (mu a * gr 5000) ≤ erf (mu a * r)
    --> ⊢ NN a r r ≤ (FF a 5000 - HH a r r) * r
    obtain ⟨x,y,z⟩:=t a ha
    --> x : 0 ≤ FF a 5000;  y : ZZ a * (1 - erf (mu a * gr 5000)) ≤ FF a 5000 * gr 5000
    --> z : ss a ^ 2 / 8 + 3 * aa a ≤ 2 * aa a ^ 2 * gr 5000 ^ 2
    have z:ss a^2/8+3*aa a≤2*aa a^2*r^2 := z.trans (by gcongr)
    have H:HH a r r≤0 := mul_nonpos_of_nonneg_of_nonpos C.le (by nlinarith)
    have:0< cc a*ss a*ga a r := by positivity
    unfold NN;/-> ⊢ ZZ a * (1 - erf (mu a * r)) - cc a * ss a * ga a r ≤ (FF a 5000 - HH a r r) * r -/ nlinarith
  --> k : ¬bn r = 5000
  have u:r≤ gr (bn r+1) := by
    rw [show bn r=⌊r*500⌋₊ by unfold bn at k ⊢;omega,gr];push_cast
    --> ⊢ r ≤ (↑⌊r * 500⌋₊ + 1) / 500
    linarith [Nat.lt_floor_add_one (r*500)]
  obtain ⟨-,x,y⟩:=b a ha _ (bn1 r)
  --> x : NN a (gr (bn r)) (gr (bn r + 1)) ≤ (FF a (bn r) - HH a (gr (bn r)) (gr (bn r + 1))) * gr (bn r)
  --> y : NN a (gr (bn r)) (gr (bn r + 1)) ≤ (FF a (bn r) - HH a (gr (bn r)) (gr (bn r + 1))) * gr (bn r + 1)
  have g1:=gam A l0 l
  --> g1 : ga a r ≤ ga a (gr (bn r))
  have g2:=gam A hr.le u
  --> g2 : ga a (gr (bn r + 1)) ≤ ga a r
  have g3:=g (gr (bn r+1))
  --> g3 : 0 < ga a (gr (bn r + 1))
  have N:NN a r r≤NN a (gr (bn r)) (gr (bn r+1)) := by unfold NN;/-> ⊢ ZZ a * (1 - erf (mu a * r)) - cc a * ss a * ga a r ≤ ZZ a * (1 - erf (mu a * gr (bn r))) - cc a * ss a * ga a (gr (bn r + 1)) -/ gcongr
  have H:HH a r r≤HH a (gr (bn r)) (gr (bn r+1)) := by unfold HH;/-> ⊢ cc a * ((ss a ^ 2 / 8 + 3 * aa a) * ga a r - 2 * aa a ^ 2 * r ^ 2 * ga a r) ≤ cc a * ((ss a ^ 2 / 8 + 3 * aa a) * ga a (gr (bn r)) - 2 * aa a ^ 2 * gr (bn r) ^ 2 * ga a (gr (bn r + 1))) -/ gcongr
  grw [N,H]
  --> ⊢ NN a (gr (bn r)) (gr (bn r + 1)) ≤ (FF a (bn r) - HH a (gr (bn r)) (gr (bn r + 1))) * r
  rcases le_total 0 (FF a (bn r)-HH a (gr (bn r)) (gr (bn r+1))) with s|s
  --> s : 0 ≤ FF a (bn r) - HH a (gr (bn r)) (gr (bn r + 1))
  · exact x.trans (mul_le_mul_of_nonneg_left l s)
  --> s : FF a (bn r) - HH a (gr (bn r)) (gr (bn r + 1)) ≤ 0
  · exact y.trans (mul_le_mul_of_nonpos_left u s)
noncomputable def chi (a:ℕ) := gto (aa a) (RN a) (fun _=>0)
noncomputable def orb (a:ℕ) (x:Space) := rexp (-ss a*‖x-RN a‖)*chi a x
lemma chi2 (a x):chi a x^2=ga a ‖x-RN a‖ := by
  simp [chi,gto,ga,←Real.exp_nat_mul];/-> ⊢ 2 * (aa a * ‖x - RN a‖ ^ 2) = 2 * aa a * ‖x - RN a‖ ^ 2 -/ ring
lemma chil (a x):lap (chi a) x=(4*aa a^2*‖x-RN a‖^2-6*aa a)*chi a x := by
  rw [chi,lap_gto,EuclideanSpace.norm_sq_eq]
  --> ⊢ (fun x => ∑ k, (↑0 * (↑0 - 1) * gto (aa a) (RN a) (Function.update (fun x => 0) k (0 - 2)) x - 2 * aa a * (2 * ↑0 + 1) * gto (aa a) (RN a) (fun x => 0) x + 4 * aa a ^ 2 * gto (aa a) (RN a) (Function.update (fun x => 0) k (0 + 2)) x)) x = (4 * aa a ^ 2 * ∑ i, ‖(x - RN a).ofLp i‖ ^ 2 - 6 * aa a) * gto (aa a) (RN a) (fun x => 0) x
  simp [gto,Fin.sum_univ_three,Fin.prod_univ_three];ring
lemma expi {z:ℝ} (h:0< z) (c:Space):∫x:Space,rexp (-z*‖x-c‖)^2=π/z^3 := by
  rw [integral_sub_right_eq_self (fun x:Space=>rexp (-z*‖x‖)^2)]
  have m:((0,0,0):ℕ×ℤ×ℕ)∈hydrogenShells 1 := by simp [hydrogenShells]
  have:=hydrogenState_orthonormal h m m
  simp only [hydrogenState_zero h,←sq,mul_pow,integral_const_mul,if_true] at this
  rw [sq_sqrt (by positivity)] at this
  rw [eq_inv_of_mul_eq_one_right this,inv_div]
lemma orbn {a} (A:0< aa a) (S:0< ss a):∫x,orb a x^2≤ nm a := by
  unfold nm
  --> ⊢ ∫ (x : Space), orb a x ^ 2 ≤ rexp (2 * aa a * (1.5 / ss a) ^ 2) * (π / (ss a + 2 * aa a * (1.5 / ss a)) ^ 3)
  have T:0<1.5/ss a := by positivity
  generalize 1.5/ss a=t at *
  --> t : ℝ;  T : 0 < t
  --> ⊢ ∫ (x : Space), orb a x ^ 2 ≤ rexp (2 * aa a * t ^ 2) * (π / (ss a + 2 * aa a * t) ^ 3)
  have e:=expi (show 0< ss a+2*aa a*t by positivity) (RN a)
  --> e : ∫ (x : Space), rexp (-(ss a + 2 * aa a * t) * ‖x - RN a‖) ^ 2 = π / (ss a + 2 * aa a * t) ^ 3
  rw [←e,←integral_const_mul]
  --> ⊢ ∫ (x : Space), orb a x ^ 2 ≤ ∫ (a_1 : Space), rexp (2 * aa a * t ^ 2) * rexp (-(ss a + 2 * aa a * t) * ‖a_1 - RN a‖) ^ 2
  refine integral_mono_of_nonneg (.of_forall fun _=>sq_nonneg _) ((Integrable.of_integral_ne_zero (by rw [e];positivity)).const_mul _) (.of_forall fun x=>?_)
  --> x : Space  ⊢ (fun x => orb a x ^ 2) x ≤ (fun a_1 => …) x
  simp only [orb,mul_pow,chi2,ga,←Real.exp_nat_mul,←Real.exp_add,exp_le_exp]
  --> ⊢ ↑2 * (-ss a * ‖x - RN a‖) + -2 * aa a * ‖x - RN a‖ ^ 2 ≤ 2 * aa a * t ^ 2 + ↑2 * (-(ss a + 2 * aa a * t) * ‖x - RN a‖)
  push_cast
  --> ⊢ 2 * (-ss a * ‖x - RN a‖) + -2 * aa a * ‖x - RN a‖ ^ 2 ≤ 2 * aa a * t ^ 2 + 2 * …
  nlinarith [mul_nonneg A.le (sq_nonneg (t-‖x-RN a‖))]
noncomputable def loc (a:ℕ) (u:Space→ℝ) (x:Space) := (∑k,(chi a x^2*pd (unit k) u x^2-chi a x*pd (unit k) (pd (unit k) (chi a)) x*u x^2)/2)+ -ss a/‖x-RN a‖*(chi a x*u x)^2+ss a^2/8*(chi a x*u x)^2
lemma locb {a u} (A:0< aa a) (S:0< ss a) (U:Test u):Integrable (loc a u) ∧ 0≤(∫x,loc a u x)+3*ss a^5/(8*π)*(∫x,orb a x*u x)^2 := by
  have c:ContDiff ℝ (⊤:ℕ∞) (chi a) := by unfold chi;/-> ⊢ ContDiff ℝ (↑⊤) (gto (aa a) (RN a) fun x => 0) -/ fun_prop
  have t:Trial (chi a) := by unfold chi;/-> ⊢ Trial (gto (aa a) (RN a) fun x => 0) -/ fun_prop (disch:=assumption)
  have T:Test fun x=>chi a x*u x := ⟨c.mul U.1,U.2.mul_left⟩
  have D {f:Space→ℝ} (v) (h:ContDiff ℝ (⊤:ℕ∞) f):ContDiff ℝ (⊤:ℕ∞) (pd v f) := (h.fderiv_right (by simp)).clm_apply contDiff_const
  have i (k):Integrable fun x=>chi a x^2*pd (unit k) u x^2 := by fun_prop
  have j (k):Integrable fun x=>chi a x*pd (unit k) (pd (unit k) (chi a)) x*u x^2 := by
    simp only [sq]
    --> ⊢ Integrable (fun x => chi a x * pd (unit k) (pd (unit k) (chi a)) x * (u x * u x)) volume
    exact ((c.mul (D _ (D _ c))).mul (U.1.mul U.1)).continuous.integrable_of_hasCompactSupport U.2.mul_left.mul_left
  have k (k) (_:k∈univ) := ((i k).sub' (j k)).div_const 2
  --> k : ∀ k ∈ univ, Integrable (fun x => (chi a x ^ 2 * pd (unit k) u x ^ 2 - chi a x * pd (unit k) (pd (unit k) (chi a)) x * u x ^ 2) / 2) volume
  have K:=integrable_finset_sum _ k
  --> K : Integrable (fun a_1 => ∑ i, (chi a a_1 ^ 2 * pd (unit i) u a_1 ^ 2 - chi a a_1 * pd (unit i) (pd (unit i) (chi a)) a_1 * u a_1 ^ 2) / 2) volume
  have l:Integrable fun x=> -ss a/‖x-RN a‖*(chi a x*u x)^2 := by fun_prop
  have m:Integrable fun x=>ss a^2/8*(chi a x*u x)^2 := by fun_prop
  refine ⟨(K.add l).add m,?_⟩
  --> ⊢ 0 ≤ (∫ (x : Space), loc a u x) + 3 * ss a ^ 5 / (8 * π) * (∫ (x : Space), orb a x * u x) ^ 2
  have g:=hydrogen_gap S (RN a) T
  --> g : (-ss a ^ 2 / 8 * ∫ (x : Space), (chi a x * u x) ^ 2) - 3 * ss a ^ 5 / (8 * π) * (∫ (x : Space), rexp (-ss a * ‖x - RN a‖) * (chi a x * u x)) ^ 2 ≤ form₁ (fun x => -ss a / ‖x - RN a‖) (fun x => chi a x * u x) fun x => chi a x * u x
  rw [form₁_eq (by fun_prop) (by fun_prop) (by fun_prop)] at g
  --> g : … ≤ ∑ k, (∫ (x : Space), pd (unit k) (fun x => chi a x * u x) x * pd (unit k) (fun x => chi a x * u x) x) / 2 + ∫ (x : Space), -ss a / ‖x - RN a‖ * (chi a x * u x * (chi a x * u x))
  simp only [←sq,integral_pd_mul_sq c U] at g
  --> g : … ≤ ∑ x, ((∫ (x_1 : Space), chi a x_1 ^ 2 * pd (unit x) u x_1 ^ 2) - ∫ (x_1 : Space), chi a x_1 * pd (unit x) (pd (unit x) (chi a)) x_1 * u x_1 ^ 2) / 2 + ∫ (x : Space), -ss a / ‖x - RN a‖ * (chi a x * u x) ^ 2
  unfold loc
  --> ⊢ 0 ≤ (∫ (x : Space), ∑ k, (chi a x ^ 2 * pd (unit k) u x ^ 2 - chi a x * pd (unit k) (pd (unit k) (chi a)) x * u x ^ 2) / 2 + -ss a / ‖x - RN a‖ * (chi a x * u x) ^ 2 + ss a ^ 2 / 8 * (chi a x * u x) ^ 2) + …
  rw [integral_add (by exact K.add l) m,integral_add (by exact K) l,integral_finset_sum _ (by exact k),integral_const_mul]
  --> ⊢ 0 ≤ (((∑ i, ∫ (a_1 : Space), (chi a a_1 ^ 2 * pd (unit i) u a_1 ^ 2 - chi a a_1 * pd (unit i) (pd (unit i) (chi a)) a_1 * u a_1 ^ 2) / 2) + ∫ (a_1 : Space), -ss a / ‖a_1 - RN a‖ * (chi a a_1 * u a_1) ^ 2) + ss a ^ 2 / 8 * ∫ (a_1 : Space), (chi a a_1 * u a_1) ^ 2) + …
  simp only [integral_div,integral_sub (i _) (j _),orb,mul_assoc (rexp _)]
  --> ⊢ 0 ≤ ((∑ x, ((∫ (a_1 : Space), chi a a_1 ^ 2 * pd (unit x) u a_1 ^ 2) - ∫ (a_1 : Space), chi a a_1 * pd (unit x) (pd (unit x) (chi a)) a_1 * u a_1 ^ 2) / 2 + …) + …) + 3 * ss a ^ 5 / (8 * π) * (∫ (x : Space), rexp (-ss a * ‖x - RN a‖) * (chi a x * u x)) ^ 2
  linarith
noncomputable def vs (x:Space) := ∑a∈range 97,(ZZ a*softCoulomb (mu a) ‖x-RN a‖-ZZ a/‖x-RN a‖)
lemma vsw:Weight vs := by unfold vs;/-> ⊢ Weight fun x => ∑ a ∈ range 97, (ZZ a * softCoulomb (mu a) ‖x - RN a‖ - ZZ a / ‖x - RN a‖) -/ fun_prop
lemma oneb (h:Lo.Facts) (u) (U:Test u): -rho*∫y,u y^2≤ form₁ vs u u+∑a∈range 97,wt a*(∫y,orb a y*u y)^2 := by
  have ⟨_,p,d,f,fm,g,gm,b,_⟩:=h
  --> left✝ : 0 < ww;  p : ∀ a < 97, 0 < vv a ∧ 0 < aa a ∧ 0 < cc a ∧ 0 < ss a ∧ 0 < ZZ a
  --> d : ∀ a < 97, ∀ b < 97, a = b ∨ gr (DD a b) ≤ dis a b
  --> f : ∀ a < 97, ∀ k < 5001, (∑ b ∈ range 97, if b = a then FF a k else FM b (min 5000 (max k (DD a b - k - 1)))) ≤ rho
  --> fm : ∀ a < 97, ∀ k < 5001, FF a k ≤ FM a k ∧ FM a (min 5000 (k + 1)) ≤ FM a k
  --> g : ∀ a < 97, ∀ k < 5001, (∑ b ∈ range 97, if b = a then GG a k else GM b (min 5000 (max k (DD a b - k - 1)))) ≤ 1
  --> gm : ∀ a < 97, ∀ k < 5001, GG a k ≤ GM a k ∧ GM a (min 5000 (k + 1)) ≤ GM a k
  --> b : ∀ a < 97, ∀ k < 5001, cc a * ga a (gr k) ≤ GG a k ∧ NN a (gr k) (gr (k + 1)) ≤ (FF a k - HH a (gr k) (gr (k + 1))) * gr k ∧ NN a (gr k) (gr (k + 1)) ≤ (FF a k - HH a (gr k) (gr (k + 1))) * gr (k + 1)
  --> right✝ : (∀ a < 97, 0 ≤ FF a 5000 ∧ ZZ a * (1 - erf (mu a * gr 5000)) ≤ FF a 5000 * gr 5000 ∧ ss a ^ 2 / 8 + 3 * aa a ≤ 2 * aa a ^ 2 * gr 5000 ^ 2) ∧ True
  have L (a) (ha:a∈range 97) := have q:=p a (mem_range.1 ha);locb q.2.1 q.2.2.2.1 U
  --> L : ∀ a ∈ range 97, Integrable (loc a u) volume ∧ 0 ≤ (∫ (x : Space), loc a u x) + 3 * ss a ^ 5 / (8 * π) * (∫ (x : Space), orb a x * u x) ^ 2
  have i (a) (ha:a∈range 97) := (L a ha).1.const_mul (cc a)
  --> i : ∀ a ∈ range 97, Integrable (fun x => cc a * loc a u x) volume
  have W:=vsw
  --> W : Weight vs
  have I:∫x,∑a∈range 97,cc a*loc a u x≤ form₁ vs u u+rho*∫y,u y^2 := by
    rw [form₁,←integral_const_mul,←integral_add (by fun_prop) (by fun_prop)]
    --> ⊢ … ≤ ∫ (a : Space), ∑ k, pd (unit k) u a * pd (unit k) u a / 2 + vs a * (u a * u a) + rho * u a ^ 2
    refine integral_mono_ae (integrable_finset_sum _ i) (by fun_prop) ?_
    --> ⊢ (fun x => ∑ a ∈ range 97, cc a * loc a u x) ≤ᵐ[volume] fun a => …
    filter_upwards [ae_all_iff.2 fun a=>Measure.ae_ne volume (RN a)] with x hx
    --> x : Space;  hx : ∀ (i : ℕ), x ≠ RN i
    --> ⊢ ∑ a ∈ range 97, cc a * loc a u x ≤ ∑ k, pd (unit k) u x * pd (unit k) u x / 2 + vs x * (u x * u x) + rho * u x ^ 2
    have G:0≤ gradSq u x/2 := by unfold gradSq;/-> ⊢ 0 ≤ (∑ k, pd (unit k) u x ^ 2) / 2 -/ positivity
    trans (∑a∈range 97,GG a (bn ‖x-RN a‖))*(gradSq u x/2)+(vs x+∑a∈range 97,FF a (bn ‖x-RN a‖))*u x^2
    --> ⊢ ∑ a ∈ range 97, cc a * loc a u x ≤ (∑ a ∈ range 97, GG a (bn ‖x - RN a‖)) * (gradSq u x / 2) + (vs x + ∑ a ∈ range 97, FF a (bn ‖x - RN a‖)) * u x ^ 2
    · simp only [vs,←sum_add_distrib,sum_mul]
      --> ⊢ ∑ a ∈ range 97, cc a * loc a u x ≤ ∑ x_1 ∈ range 97, (GG x_1 (bn ‖x - RN x_1‖) * (gradSq u x / 2) + (ZZ x_1 * softCoulomb (mu x_1) ‖x - RN x_1‖ - ZZ x_1 / ‖x - RN x_1‖ + FF x_1 (bn ‖x - RN x_1‖)) * u x ^ 2)
      refine sum_le_sum fun a ha=>?_
      --> a : ℕ;  ha : a ∈ range 97
      --> ⊢ cc a * loc a u x ≤ GG a (bn ‖x - RN a‖) * (gradSq u x / 2) + (ZZ a * softCoulomb (mu a) ‖x - RN a‖ - ZZ a / ‖x - RN a‖ + FF a (bn ‖x - RN a‖)) * u x ^ 2
      rw [mem_range] at ha
      --> ha : a < 97
      obtain ⟨_,A,C,_⟩:=p a ha
      --> left✝ : 0 < vv a;  A : 0 < aa a;  C : 0 < cc a;  right✝ : 0 < ss a ∧ 0 < ZZ a
      have r:=radl h ha (norm_sub_pos_iff.2 (hx a))
      --> r : ZZ a / ‖x - RN a‖ - ZZ a * softCoulomb (mu a) ‖x - RN a‖ - cc a * ss a * ga a ‖x - RN a‖ / ‖x - RN a‖ + HH a ‖x - RN a‖ ‖x - RN a‖ ≤ FF a (bn ‖x - RN a‖)
      have s:=(mul_le_mul_of_nonneg_left (gam A (by unfold gr;positivity) (bn2 (norm_nonneg (x-RN a)))) C.le).trans (b a ha _ (bn1 _)).1
      --> s : cc a * ga a ‖x - RN a‖ ≤ GG a (bn ‖x - RN a‖)
      have l:=chil a x
      --> l : lap (chi a) x = (4 * aa a ^ 2 * ‖x - RN a‖ ^ 2 - 6 * aa a) * chi a x
      have r:=mul_le_mul_of_nonneg_right r (sq_nonneg (u x))
      --> r : (… + HH a ‖x - RN a‖ ‖x - RN a‖) * u x ^ 2 ≤ FF a (bn ‖x - RN a‖) * u x ^ 2
      have s:=mul_le_mul_of_nonneg_right s G
      --> s : cc a * ga a ‖x - RN a‖ * (gradSq u x / 2) ≤ GG a (bn ‖x - RN a‖) * (gradSq u x / 2)
      simp only [HH,←chi2,loc,lap,gradSq,Fin.sum_univ_three] at r s l ⊢
      --> r : (… - cc a * ss a * chi a x ^ 2 / ‖x - RN a‖ + cc a * ((ss a ^ 2 / 8 + 3 * aa a) * chi a x ^ 2 - 2 * aa a ^ 2 * ‖x - RN a‖ ^ 2 * chi a x ^ 2)) * u x ^ 2 ≤ FF a (bn ‖x - RN a‖) * u x ^ 2
      --> s : cc a * chi a x ^ 2 * ((pd (unit 0) u x ^ 2 + pd (unit 1) u x ^ 2 + pd (unit 2) u x ^ 2) / 2) ≤ GG a (bn ‖x - RN a‖) * ((pd (unit 0) u x ^ 2 + pd (unit 1) u x ^ 2 + pd (unit 2) u x ^ 2) / 2)
      --> l : pd (unit 0) (pd (unit 0) (chi a)) x + pd (unit 1) (pd (unit 1) (chi a)) x + pd (unit 2) (pd (unit 2) (chi a)) x = …
      --> ⊢ (long)
      linear_combination r+s-cc a*chi a x*u x^2/2*l
    --> ⊢ (∑ a ∈ range 97, GG a (bn ‖x - RN a‖)) * (gradSq u x / 2) + (vs x + ∑ a ∈ range 97, FF a (bn ‖x - RN a‖)) * u x ^ 2 ≤ …
    grw [cover d f fm x,cover d g gm x]
    --> ⊢ 1 * (gradSq u x / 2) + (vs x + rho) * u x ^ 2 ≤ …
    simp only [gradSq,Fin.sum_univ_three];/-> ⊢ 1 * ((pd (unit 0) u x ^ 2 + pd (unit 1) u x ^ 2 + pd (unit 2) u x ^ 2) / 2) + (vs x + rho) * u x ^ 2 ≤ pd (unit 0) u x * pd (unit 0) u x / 2 + pd (unit 1) u x * pd (unit 1) u x / 2 + pd (unit 2) u x * pd (unit 2) u x / 2 + vs x * (u x * u x) + rho * u x ^ 2 -/ linarith
  rw [integral_finset_sum _ i] at I
  --> I : ∑ i ∈ range 97, ∫ (a : Space), cc i * loc i u a ≤ form₁ vs u u + rho * ∫ (y : Space), u y ^ 2
  have:0≤∑a∈range 97,((∫x,cc a*loc a u x)+wt a*(∫y,orb a y*u y)^2) := sum_nonneg fun a ha=>by
    --> a : ℕ;  ha : a ∈ range 97
    --> ⊢ 0 ≤ (∫ (x : Space), cc a * loc a u x) + wt a * (∫ (y : Space), orb a y * u y) ^ 2
    rw [integral_const_mul,wt]
    --> ⊢ 0 ≤ (cc a * ∫ (a_1 : Space), loc a u a_1) + cc a * (3 * ss a ^ 5 / (8 * π)) * (∫ (y : Space), orb a y * u y) ^ 2
    linear_combination mul_nonneg (p a (mem_range.1 ha)).2.2.1.le (L a ha).2
  rw [sum_add_distrib] at this
  --> this : 0 ≤ (∑ x ∈ range 97, ∫ (x_1 : Space), cc x * loc x u x_1) + ∑ x ∈ range 97, wt x * (∫ (y : Space), orb x y * u y) ^ 2
  linarith
lemma aen {N} (i j:Fin N):∀ᵐx:Config N,j< i→x i-x j≠0 := by
  by_cases h:j< i
  --> h : j < i
  · filter_upwards [ae_line_misses (E:=Config N) (ContinuousLinearMap.proj (R:=ℝ) (φ:=fun _=>Space) i-ContinuousLinearMap.proj j) (fun y=>⟨Pi.single i y,by simp [h.ne]⟩) 0 0] with x hx _
    --> x : Config N
    --> hx : ∀ (t : ℝ), (ContinuousLinearMap.proj i - ContinuousLinearMap.proj j) (x + t • 0) ≠ 0
    simpa using hx 0
  --> h : ¬j < i
  · simp [h]
lemma ons (h:Lo.Facts) {N} {ψ:Config N→ℝ} (T:Test ψ): (∑i,((∫x,gradSqOf i ψ x)/2+∫x,vs (x i)*ψ x^2))+(NR-SE/2-N*(1/√(2*π*ww)))*(∫x,ψ x^2)≤(molecule N 156 nuclei).energy ψ := by
  have a (i):Integrable fun x=>gradSqOf i ψ x/2 := by unfold gradSqOf;/-> ⊢ Integrable (fun x => (∑ k, pd (unitOf i k) ψ x ^ 2) / 2) volume -/ fun_prop
  have b (i):Integrable fun x:Config N=>vs (x i)*ψ x^2 := by unfold vs;/-> ⊢ Integrable (fun x => (∑ a ∈ range 97, (ZZ a * softCoulomb (mu a) ‖x i - RN a‖ - ZZ a / ‖x i - RN a‖)) * ψ x ^ 2) volume -/ fun_prop
  have c (i) (_:i∈univ):Integrable fun x=>gradSqOf i ψ x/2+vs (x i)*ψ x^2 := (a i).add (b i)
  have C:=integrable_finset_sum _ c
  --> C : Integrable (fun a => ∑ i, (gradSqOf i ψ a / 2 + vs (a i) * ψ a ^ 2)) volume
  simp only [←integral_div,←integral_add (a _) (b _)]
  --> ⊢ (∑ x, ∫ (a : Config N), gradSqOf x ψ a / 2 + vs (a x) * ψ a ^ 2) + … ≤ (molecule N 156 nuclei).energy ψ
  rw [←integral_finset_sum _ c,←integral_const_mul,←integral_add C (by fun_prop)]
  --> ⊢ ∫ (a : Config N), ∑ i, (gradSqOf i ψ a / 2 + vs (a i) * ψ a ^ 2) + … * ψ a ^ 2 ≤ (molecule N 156 nuclei).energy ψ
  simp only [Particles.energy,molecule,kinetic_eq,mul_one,nrep]
  --> ⊢ … ≤ ∫ (x : Fin N → Space), ∑ x_1, gradSqOf x_1 ψ x / 2 + (coulomb nuclei x + NR) * ψ x ^ 2
  refine integral_mono_ae (C.add (by fun_prop)) (by fun_prop) ?_
  --> ⊢ (fun a => …) ≤ᵐ[volume] fun x => …
  filter_upwards [ae_all_iff.2 fun i:Fin N=>ae_all_iff.2 (aen i)] with x hx
  --> x : Config N;  hx : ∀ (i i_1 : Fin N), i_1 < i → x i - x i_1 ≠ 0
  --> ⊢ ∑ i, (gradSqOf i ψ x / 2 + vs (x i) * ψ x ^ 2) + … * ψ x ^ 2 ≤ …
  have o:=(onsager_clouds x (w:=fun _=>ww) (fun _=>h.1) (range 97) ZZ RN (v:=vv) fun a ha=>(h.2.1 a (mem_range.1 ha)).1).trans (sum_le_sum fun i _=>sum_le_sum fun j hj=>softCoulomb_le _ (norm_pos_iff.2 (hx i j (mem_Iio.1 hj))))
  --> o : ∑ i, (∑ a ∈ range 97, ZZ a * softCoulomb (1 / √(ww + vv a)) ‖x i - RN a‖ - 1 / √(2 * π * ww)) - (∑ a ∈ range 97, ∑ b ∈ range 97, ZZ a * softCoulomb (1 / √(vv a + vv b)) ‖RN a - RN b‖ * ZZ b) / 2 ≤ ∑ i, ∑ i_1 < i, 1 / ‖x i - x i_1‖
  have e:∑a∈range 97,∑b∈range 97,ZZ a*softCoulomb (1/√(vv a+vv b)) ‖RN a-RN b‖*ZZ b=SE := by
    simp only [softCoulomb_eq_boys,nsq,SE,sof]
  rw [e] at o
  --> o : … - SE / 2 ≤ ∑ i, ∑ i_1 < i, 1 / ‖x i - x i_1‖
  have:(∑i,vs (x i))-SE/2-N*(1/√(2*π*ww))≤ coulomb nuclei x := by
    simp only [coulomb,nuc,sum_nucleiOf,vs,mu,RN,sum_sub_distrib,sum_const,card_univ,Fintype.card_fin,nsmul_eq_mul] at o ⊢
    --> o : ∑ x_1, ∑ a ∈ range 97, ZZ a * softCoulomb (1 / √(ww + vv a)) ‖x x_1 - !₂[XX a 0, XX a 1, XX a 2]‖ - ↑N * (1 / √(2 * π * ww)) - SE / 2 ≤ ∑ i, ∑ i_1 < i, 1 / ‖x i - x i_1‖
    --> ⊢ ∑ x_1, ∑ x_2 ∈ range 97, ZZ x_2 * softCoulomb (1 / √(ww + vv x_2)) ‖x x_1 - !₂[XX x_2 0, XX x_2 1, XX x_2 2]‖ - ∑ x_1, ∑ x_2 ∈ range 97, ZZ x_2 / ‖x x_1 - !₂[XX x_2 0, XX x_2 1, XX x_2 2]‖ - SE / 2 - ↑N * (1 / √(2 * π * ww)) ≤ ∑ x_1, ∑ j < x_1, 1 / ‖x x_1 - x j‖ - ∑ x_1, ∑ x_2 ∈ range 97, ZZ x_2 / ‖x x_1 - !₂[XX x_2 0, XX x_2 1, XX x_2 2]‖
    linarith
  rw [sum_add_distrib,←sum_mul]
  --> ⊢ ∑ x_1, gradSqOf x_1 ψ x / 2 + (∑ i, vs (x i)) * ψ x ^ 2 + … ≤ …
  linear_combination mul_le_mul_of_nonneg_right this (sq_nonneg (ψ x))
lemma lower (h:Lo.Facts):LB≤ quantity := by
  refine (regular_molecule 312 156 nuclei).le_groundEnergy_iff_states.2 fun ψ ⟨s,c,P,n⟩=>?_
  --> ψ : (Fin 312 → Space) → ℝ;  x✝ : (molecule 312 156 nuclei).IsState ψ;  s : ContDiff ℝ (↑⊤) ψ
  --> c : HasCompactSupport ψ;  P : (molecule 312 156 nuclei).Allowed ψ
  --> n : ∫ (x : Fin 312 → Space), ψ x ^ 2 = 1  ⊢ LB ≤ (molecule 312 156 nuclei).energy ψ
  have T:Test ψ:=⟨s,c⟩
  have p (a) (ha:a∈range 97):=h.2.1 a (mem_range.1 ha)
  --> p : ∀ a ∈ range 97, 0 < vv a ∧ 0 < aa a ∧ 0 < cc a ∧ 0 < ss a ∧ 0 < ZZ a
  have w (a) (ha:a∈range 97):0≤ wt a := by obtain ⟨_,A,C,S,_⟩:=p a ha;unfold wt;/-> left✝ : 0 < vv a;  A : 0 < aa a;  C : 0 < cc a;  S : 0 < ss a;  right✝ : 0 < ZZ a  ⊢ 0 ≤ cc a * (3 * ss a ^ 5 / (8 * π)) -/ positivity
  have f (s):=filling_squares (f:=orb) (up:=156) s (by norm_num) P T vsw (fun a ha=>by obtain ⟨_,A,C,S,_⟩:=p a ha;unfold orb chi;fun_prop (disch:=first|assumption|linarith)) w (oneb h)
  --> f : ∀ (s : ℕ), (↑(spinCount 312 156 s) * -rho - ∑ a ∈ range 97, wt a * ∫ (y : Space), orb a y ^ 2) * ∫ (x : Config 312), ψ x ^ 2 ≤ ∑ i with spin 156 i = s, ((∫ (x : Config 312), gradSqOf i ψ x) / 2 + ∫ (x : Config 312), vs (x i) * ψ x ^ 2)
  have a:=add_spins (f 0) (f 1)
  --> a : ((↑(spinCount 312 156 0) * -rho - ∑ a ∈ range 97, wt a * ∫ (y : Space), orb a y ^ 2) * ∫ (x : Config 312), ψ x ^ 2) + (↑(spinCount 312 156 1) * -rho - ∑ a ∈ range 97, wt a * ∫ (y : Space), orb a y ^ 2) * ∫ (x : Config 312), ψ x ^ 2 ≤ ∑ i, ((∫ (x : Config 312), gradSqOf i ψ x) / 2 + ∫ (x : Config 312), vs (x i) * ψ x ^ 2)
  have o:=ons h T
  --> o : ∑ i, ((∫ (x : Config 312), gradSqOf i ψ x) / 2 + ∫ (x : Config 312), vs (x i) * ψ x ^ 2) + (NR - SE / 2 - ↑312 * (1 / √(2 * π * ww))) * ∫ (x : Config 312), ψ x ^ 2 ≤ (molecule 312 156 nuclei).energy ψ
  have m:=sum_le_sum fun a ha=>mul_le_mul_of_nonneg_left (orbn (p a ha).2.1 (p a ha).2.2.2.1) (w a ha)
  --> m : ∑ i ∈ range 97, wt i * ∫ (x : Space), orb i x ^ 2 ≤ ∑ i ∈ range 97, wt i * nm i
  rw [n] at a o
  --> a : … * 1 + … * 1 ≤ …;  o : … + … * 1 ≤ (molecule 312 156 nuclei).energy ψ
  rw [show spinCount 312 156 0=156 by simp [spinCount],show spinCount 312 156 1=156 by simp [spinCount]] at a
  --> a : (↑156 * -rho - …) * 1 + (↑156 * -rho - …) * 1 ≤ …
  push_cast at a o
  --> a : (156 * -rho - …) * 1 + (156 * -rho - …) * 1 ≤ …
  --> o : … + (NR - SE / 2 - 312 * (1 / √(2 * π * ww))) * 1 ≤ (molecule 312 156 nuclei).energy ψ
  unfold LB;/-> ⊢ NR - SE / 2 - 312 * (rho + 1 / √(2 * π * ww)) - 2 * ∑ a ∈ range 97, wt a * nm a ≤ (molecule 312 156 nuclei).energy ψ -/ linarith
end
end

-- Module Up
def Up.Facts : Prop :=
  (∀ «p» : ℕ, «p» < Numerics.«MM» → (((1 : ℝ) / (16 : ℝ)) ≤ (Numerics.«ex» «p»))) ∧
  (∀ «i» : ℕ, «i» < (156 : ℕ) → ((0 : ℝ) < (Numerics.«WW» «i» «i»))) ∧
  (∀ «p» : ℕ, «p» < Numerics.«MM» → (∀ «q» : ℕ, «q» < Numerics.«MM» → (((|(Numerics.«PP» «p» «q»)|) ≤ (30 : ℝ)) ∧ ((|(Numerics.«KK» «p» «q»)|) ≤ (8 : ℝ))))) ∧
  True
section
section
open QM Numerics Finset Real
noncomputable def bas (p:ℕ) := gto (ex p) (.toLp 2 fun k=>AA p k) (fun _=>0)
lemma boy1 {x:ℝ} (h:0≤x) : |boys 0 x|≤1 := by
  have := intervalIntegral.norm_integral_le_of_norm_le_const (a:=0) (b:=1) (C:=1) (f:=fun t:ℝ=>rexp (-x*t^2)) (by intro t _;simp;positivity)
  simpa [boys] using this
lemma scr (h:Up.Facts) {p q r s} (hp:p∈range MM) (hq:q∈range MM) (hr:r∈range MM) (hs:s∈range MM) (z:sm p q=0 ∨ sm r s=0) : TT p q r s≤1/10^12 := by
  obtain ⟨a,-,b,-⟩:=h
  --> a : ∀ p < MM, 1 / 16 ≤ ex p;  b : ∀ p < MM, ∀ q < MM, |PP p q| ≤ 30 ∧ |KK p q| ≤ 8
  simp only [mem_range] at *
  --> hp : p < MM;  hq : q < MM;  hr : r < MM;  hs : s < MM
  have e:1/8≤ee p q := by unfold ee;/-> ⊢ 1 / 8 ≤ ex p + ex q -/ linarith [a p hp,a q hq]
  have f:1/8≤ee r s := by unfold ee;/-> ⊢ 1 / 8 ≤ ex r + ex s -/ linarith [a r hr,a s hs]
  have R:|RR p q r s|≤4*1 := by
    rw [RR,abs_mul,abs_of_nonneg (sqrt_nonneg _)]
    --> ⊢ √(π / (ee p q + ee r s)) * |boys 0 (ee p q * ee r s / (ee p q + ee r s) * ∑ k ∈ range 3, (QQ p q k - QQ r s k) ^ 2)| ≤ 4 * 1
    gcongr
    --> ⊢ √(π / (ee p q + ee r s)) ≤ 4
    · rw [sqrt_le_left (by norm_num),div_le_iff₀ (by linarith)];/-> ⊢ π ≤ 4 ^ 2 * (ee p q + ee r s) -/ linarith [pi_le_four]
    --> ⊢ |boys 0 (ee p q * ee r s / (ee p q + ee r s) * ∑ k ∈ range 3, (QQ p q k - QQ r s k) ^ 2)| ≤ 1
    · apply boy1;/-> ⊢ 0 ≤ ee p q * ee r s / (ee p q + ee r s) * ∑ k ∈ range 3, (QQ p q k - QQ r s k) ^ 2 -/ positivity
  have k (p q) (h:sm p q=0):|KK p q|≤1/10^17 := by
    unfold sm at h;split_ifs at h with g;/-> g : |KK p q| ≤ 1 / 10 ^ 17;  h : 0 = 0 -/ exact g
  have K:|KK p q*KK r s|≤8/10^17 := by
    rw [abs_mul]
    --> ⊢ |KK p q| * |KK r s| ≤ 8 / 10 ^ 17
    rcases z with z|z <;> nlinarith [k _ _ z,(b p hp q hq).2,(b r hr s hs).2,abs_nonneg (KK p q),abs_nonneg (KK r s)]
  have P:|2*PP p q*PP r s-PP p s*PP q r|≤2*30*30+30*30 := by
    refine (abs_sub _ _).trans ?_
    --> ⊢ |2 * PP p q * PP r s| + |PP p s * PP q r| ≤ 2 * 30 * 30 + 30 * 30
    simp only [abs_mul,abs_two]
    --> ⊢ 2 * |PP p q| * |PP r s| + |PP p s| * |PP q r| ≤ 2 * 30 * 30 + 30 * 30
    gcongr <;> exact (b _ ‹_› _ ‹_›).1
  refine (le_abs_self _).trans ?_
  --> ⊢ |TT p q r s| ≤ 1 / 10 ^ 12
  rw [TT,abs_mul,abs_mul]
  --> ⊢ |2 * PP p q * PP r s - PP p s * PP q r| * |RR p q r s| * |KK p q * KK r s| ≤ 1 / 10 ^ 12
  grw [P,R,K]
  --> ⊢ (2 * 30 * 30 + 30 * 30) * (4 * 1) * (8 / 10 ^ 17) ≤ 1 / 10 ^ 12
  norm_num
noncomputable def S4 (f:ℕ→ℕ→ℕ→ℕ→ℝ):ℝ := ∑ p∈range MM,∑ q∈range MM,∑ r∈range MM,∑ s∈range MM,f p q r s
lemma sw1 (f):S4 f=S4 (fun p q r s=>f q p r s) := sum_comm
lemma sw2 (f):S4 f=S4 (fun p q r s=>f p q s r) := sum_congr rfl fun _ _=>sum_congr rfl fun _ _=>sum_comm
lemma sw3 (f):S4 f=S4 (fun p q r s=>f r s p q) := by
  have:=sum_comm (s:=range MM ×ˢ range MM) (t:=range MM ×ˢ range MM) (f:=fun a b=>f a.1 a.2 b.1 b.2)
  --> this : ∑ x ∈ range MM ×ˢ range MM, ∑ y ∈ range MM ×ˢ range MM, f x.1 x.2 y.1 y.2 = ∑ y ∈ range MM ×ˢ range MM, ∑ x ∈ range MM ×ˢ range MM, f x.1 x.2 y.1 y.2
  simpa only [sum_product,S4] using this
lemma avSym {f g a b} (x:S4 f=S4 a) (y:S4 g=S4 b) (h:∀ p q r s,f p q r s+a p q r s=g p q r s+b p q r s):S4 f=S4 g := by
  have:S4 (fun p q r s=>f p q r s+a p q r s)=S4 (fun p q r s=>g p q r s+b p q r s) := by simp only [h]
  simp only [S4,sum_add_distrib] at *
  --> x : ∑ p ∈ range MM, ∑ q ∈ range MM, ∑ r ∈ range MM, ∑ s ∈ range MM, f p q r s = ∑ p ∈ range MM, ∑ q ∈ range MM, ∑ r ∈ range MM, ∑ s ∈ range MM, a p q r s
  --> y : ∑ p ∈ range MM, ∑ q ∈ range MM, ∑ r ∈ range MM, ∑ s ∈ range MM, g p q r s = ∑ p ∈ range MM, ∑ q ∈ range MM, ∑ r ∈ range MM, ∑ s ∈ range MM, b p q r s
  --> this : ∑ x ∈ range MM, ∑ x_1 ∈ range MM, ∑ x_2 ∈ range MM, ∑ x_3 ∈ range MM, f x x_1 x_2 x_3 + ∑ x ∈ range MM, ∑ x_1 ∈ range MM, ∑ x_2 ∈ range MM, ∑ x_3 ∈ range MM, a x x_1 x_2 x_3 = ∑ x ∈ range MM, ∑ x_1 ∈ range MM, ∑ x_2 ∈ range MM, ∑ x_3 ∈ range MM, g x x_1 x_2 x_3 + ∑ x ∈ range MM, ∑ x_1 ∈ range MM, ∑ x_2 ∈ range MM, ∑ x_3 ∈ range MM, b x x_1 x_2 x_3
  --> ⊢ ∑ p ∈ range MM, ∑ q ∈ range MM, ∑ r ∈ range MM, ∑ s ∈ range MM, f p q r s = ∑ p ∈ range MM, ∑ q ∈ range MM, ∑ r ∈ range MM, ∑ s ∈ range MM, g p q r s
  linarith
lemma psSym (p q):PP p q=PP q p := by simp only [PP,mul_comm]
lemma esSym (p q):ee p q=ee q p := by simp only [ee,add_comm]
lemma qsSym (p q k):QQ p q k=QQ q p k := by simp only [QQ,add_comm]
lemma ksSym (p q):KK p q=KK q p := by
  unfold KK
  --> ⊢ (∏ k ∈ range 3, qm_product (ex p) (AA p k) 0 (ex q) (AA q k) 0 0) / ee p q = (∏ k ∈ range 3, qm_product (ex q) (AA q k) 0 (ex p) (AA p k) 0 0) / ee q p
  rw [esSym p q]
  --> ⊢ … / ee q p = …
  congr 1
  --> ⊢ ∏ k ∈ range 3, … = ∏ k ∈ range 3, …
  refine prod_congr rfl fun k _=>?_
  --> k : ℕ;  x✝ : k ∈ range 3
  --> ⊢ qm_product (ex p) (AA p k) 0 (ex q) (AA q k) 0 0 = qm_product (ex q) (AA q k) 0 (ex p) (AA p k) 0 0
  simp [qm_product,qm_expansion,sub_sq_comm (AA p k),mul_comm (ex p),add_comm (ex p)]
lemma ssSym (p q):sm p q=sm q p := by unfold sm;/-> ⊢ (if |KK p q| ≤ 1 / 10 ^ 17 then 0 else 1) = if |KK q p| ≤ 1 / 10 ^ 17 then 0 else 1 -/ rw [ksSym p q]
lemma r1Sym (p q r s):RR p q r s=RR q p r s := by simp only [RR,esSym p q,qsSym p q]
lemma r2Sym (p q r s):RR p q r s=RR p q s r := by simp only [RR,esSym r s,qsSym r s]
lemma r3Sym (p q r s):RR p q r s=RR r s p q := by simp only [RR,add_comm (ee p q),mul_comm (ee p q),sub_sq_comm (QQ p q _)]
lemma wsSym (p q):(wtSym p q:ℝ)=2-wtSym q p := by
  unfold wtSym;split_ifs <;> first | omega | norm_num
lemma feSym : E2=∑ p∈range MM,∑ q∈range MM,(row p q+(MM:ℝ)*(MM*(1/10^12))) := by
  let F (p q r s):ℝ:=if sm p q=0 then 0 else if sm r s=0 then 0 else HHSym p q r s
  have:∑ p∈range MM,∑ q∈range MM,row p q=∑ p∈range MM,∑ q∈range MM,fast p q := calc
    _=S4 (fun p q r s=>if sm p q=0 then 0 else if sm r s=0 then 0 else TT p q r s) := by
      refine sum_congr rfl fun p _=>sum_congr rfl fun q _=>?_
      --> p : ℕ;  x✝¹ : p ∈ range MM;  q : ℕ;  x✝ : q ∈ range MM
      --> ⊢ row p q = ∑ r ∈ range MM, ∑ s ∈ range MM, (fun p q r s => …) p q r s
      by_cases x:sm p q=0 <;> simp [row,x]
    _=S4 (fun p q r s=>F p q r s) := by
      refine avSym (sw1 _) (sw1 _) fun p q r s=>?_
      --> p q r s : ℕ
      --> ⊢ ((if sm p q = 0 then 0 else …) + if sm q p = 0 then 0 else if sm r s = 0 then 0 else TT q p r s) = F p q r s + F q p r s
      simp only [F,HHSym,TT,ssSym q p,psSym q p,ksSym q p,r1Sym q p]
      split_ifs <;> ring
    _=S4 (fun p q r s=>wtSym p q*F p q r s) := by
      refine avSym (sw1 _) (sw1 _) fun p q r s=>?_
      --> p q r s : ℕ  ⊢ F p q r s + F q p r s = ↑(wtSym p q) * F p q r s + ↑(wtSym q p) * F q p r s
      simp only [F,HHSym,TT,ssSym q p,psSym q p,ksSym q p,r1Sym q p,wsSym q p]
      split_ifs <;> ring
    _=S4 (fun p q r s=>wtSym p q*wtSym r s*F p q r s) := by
      refine avSym (sw2 _) (sw2 _) fun p q r s=>?_
      --> p q r s : ℕ
      --> ⊢ ↑(wtSym p q) * F p q r s + ↑(wtSym p q) * F p q s r = … + ↑(wtSym p q) * ↑(wtSym s r) * F p q s r
      simp only [F,HHSym,TT,ssSym s r,psSym s r,ksSym s r,r2Sym p q s r,wsSym s r]
      split_ifs <;> ring
    _=S4 (fun p q r s=>wtSym p q*wtSym r s*wtSym p r*F p q r s) := by
      refine avSym (sw3 _) (sw3 _) fun p q r s=>?_
      --> p q r s : ℕ
      --> ⊢ … + ↑(wtSym r s) * ↑(wtSym p q) * F r s p q = … + ↑(wtSym r s) * ↑(wtSym p q) * ↑(wtSym r p) * F r s p q
      simp only [F,HHSym,TT,r3Sym r s p q,wsSym r p,psSym r q,psSym s p,psSym s q,psSym r p]
      split_ifs <;> ring
    _=_ := by
      refine sum_congr rfl fun p _=>sum_congr rfl fun q _=>?_
      --> p : ℕ;  x✝¹ : p ∈ range MM;  q : ℕ;  x✝ : q ∈ range MM
      --> ⊢ ∑ r ∈ range MM, ∑ s ∈ range MM, (fun p q r s => …) p q r s = fast p q
      unfold fast
      --> ⊢ … = if sm p q * wtSym p q = 0 then 0 else ∑ r ∈ range MM, if wtSym p r = 0 then 0 else ∑ s ∈ range MM, if sm r s = 0 then 0 else if wtSym r s = 0 then 0 else ↑(wtSym p q * wtSym r s * wtSym p r) * HHSym p q r s
      split_ifs with x
      --> x : sm p q * wtSym p q = 0
      --> ⊢ ∑ r ∈ range MM, ∑ s ∈ range MM, (fun p q r s => ↑(wtSym p q) * ↑(wtSym r s) * ↑(wtSym p r) * F p q r s) p q r s = 0
      · rcases mul_eq_zero.1 x with x|x <;> simp [F,x]
      --> x : ¬sm p q * wtSym p q = 0
      --> ⊢ ∑ r ∈ range MM, ∑ s ∈ range MM, (fun p q r s => ↑(wtSym p q) * ↑(wtSym r s) * ↑(wtSym p r) * F p q r s) p q r s = ∑ r ∈ range MM, if wtSym p r = 0 then 0 else ∑ s ∈ range MM, if sm r s = 0 then 0 else if wtSym r s = 0 then 0 else ↑(wtSym p q * wtSym r s * wtSym p r) * HHSym p q r s
      refine sum_congr rfl fun r _=>?_
      --> r : ℕ;  x✝ : r ∈ range MM
      --> ⊢ ∑ s ∈ range MM, (fun p q r s => ↑(wtSym p q) * ↑(wtSym r s) * ↑(wtSym p r) * F p q r s) p q r s = if wtSym p r = 0 then 0 else ∑ s ∈ range MM, if sm r s = 0 then 0 else if wtSym r s = 0 then 0 else ↑(wtSym p q * wtSym r s * wtSym p r) * HHSym p q r s
      split_ifs with y
      --> y : wtSym p r = 0
      --> ⊢ ∑ s ∈ range MM, (fun p q r s => ↑(wtSym p q) * ↑(wtSym r s) * ↑(wtSym p r) * F p q r s) p q r s = 0
      · simp [y]
      --> y : ¬wtSym p r = 0
      --> ⊢ ∑ s ∈ range MM, (fun p q r s => ↑(wtSym p q) * ↑(wtSym r s) * ↑(wtSym p r) * F p q r s) p q r s = ∑ s ∈ range MM, if sm r s = 0 then 0 else if wtSym r s = 0 then 0 else ↑(wtSym p q * wtSym r s * wtSym p r) * HHSym p q r s
      refine sum_congr rfl fun s _=>?_
      --> s : ℕ;  x✝ : s ∈ range MM
      --> ⊢ (fun p q r s => ↑(wtSym p q) * ↑(wtSym r s) * ↑(wtSym p r) * F p q r s) p q r s = if sm r s = 0 then 0 else if wtSym r s = 0 then 0 else ↑(wtSym p q * wtSym r s * wtSym p r) * HHSym p q r s
      split_ifs <;> simp_all [F]
  simp only [E2,sum_add_distrib,this] <;> norm_num
lemma upper (h:Up.Facts) : quantity≤UB := by
  have ⟨a,w,_⟩:=h
  --> a : ∀ p < MM, 1 / 16 ≤ ex p;  w : ∀ i < 156, 0 < WW i i
  --> right✝ : (∀ p < MM, ∀ q < MM, |PP p q| ≤ 30 ∧ |KK p q| ≤ 8) ∧ True
  have ep (p) (hp:p<MM):0<ex p := lt_of_lt_of_le (by norm_num) (a p (by simpa using hp))
  have tr (p) (hp:p<MM):Trial (bas p) := by have:=ep p hp;unfold bas;/-> this : 0 < ex p  ⊢ Trial (gto (ex p) (WithLp.toLp 2 fun k => AA p ↑k) fun x => 0) -/ fun_prop (disch:=assumption)
  have e2 {p q} (hp:p∈range MM) (hq:q∈range MM) := add_pos (ep p (mem_range.1 hp)) (ep q (mem_range.1 hq))
  --> e2 : ∀ {p q : ℕ}, p ∈ range MM → q ∈ range MM → 0 < ex p + ex q
  have o:Orbitals 156 (combine MM bas UU) := orbitals_of_gramSchmidt tr SS CC WW
    (fun p hp q hq=>by unfold bas;/-> p : ℕ;  hp : p < MM;  q : ℕ;  hq : q < MM  ⊢ ∫ (y : Space), gto (ex p) (WithLp.toLp 2 fun k => AA p ↑k) (fun x => 0) y * gto (ex q) (WithLp.toLp 2 fun k => AA q ↑k) (fun x => 0) y = SS p q -/ rw [gto_overlap (add_pos (ep p hp) (ep q hq)),SS,Finset.prod_range])
    (fun j _ i _=>by rw [WW];/-> j : ℕ;  x✝¹ : j < 156;  i : ℕ;  x✝ : i ≤ j  ⊢ ∑ p ∈ range MM, CC j p * SC i p - ∑ k ∈ range i, WW k j * WW k i / WW k k = ∑ p ∈ range MM, CC j p * ∑ q ∈ range MM, SS p q * CC i q - ∑ k ∈ range i, WW k j * WW k i / WW k k -/ try simp [SC])
    (fun i p=>by rw [UU];try simp) (by simpa using w)
  obtain ⟨t,pa,n⟩:=occupy_spec (N:=312) o o rfl
  --> t : Trial (occupy 312 156 (combine MM bas UU) (combine MM bas UU))
  --> pa : Pauli 156 (occupy 312 156 (combine MM bas UU) (combine MM bas UU))
  --> n : ∫ (x : Config 312), occupy 312 156 (combine MM bas UU) (combine MM bas UU) x ^ 2 = 1
  refine (regular_molecule 312 156 nuclei).groundEnergy_le ((smoothable_pauli 156).admits t pa) (by rw [n];norm_num) ?_
  --> ⊢ (molecule 312 156 nuclei).energy (occupy 312 156 (combine MM bas UU) (combine MM bas UU)) ≤ UB * ∫ (x : Config 312), occupy 312 156 (combine MM bas UU) (combine MM bas UU) x ^ 2
  rw [n,mul_one,←form_self,(elements_molecule 312 156 nuclei).density (P:=PP) (Q:=PP) tr o o rfl (fun _ _=>rfl) (fun _ _=>rfl),nrep,UB]
  --> ⊢ NR + ∑ p ∈ range MM, ∑ q ∈ range MM, (PP p q + PP p q) * form₁ (fun y => -(List.map (fun n => n.1 / ‖y - n.2‖) nuclei).sum) (bas p) (bas q) + (∑ p ∈ range MM, ∑ q ∈ range MM, ∑ r ∈ range MM, ∑ s ∈ range MM, ((PP p q + PP p q) * (PP r s + PP r s) - PP p s * PP q r - PP p s * PP q r) * ∫ (y : Space) (z : Space), (bas p * bas q) y * (bas r * bas s) z / ‖y - z‖) / 2 ≤ NR + E1 + 2 * π ^ 2 * E2
  refine add_le_add (add_le_add le_rfl (le_of_eq ?_)) ?_
  --> ⊢ ∑ p ∈ range MM, ∑ q ∈ range MM, (PP p q + PP p q) * form₁ (fun y => -(List.map (fun n => n.1 / ‖y - n.2‖) nuclei).sum) (bas p) (bas q) = E1
  · refine sum_congr rfl fun p hp=>sum_congr rfl fun q hq=>?_
    --> p : ℕ;  hp : p ∈ range MM;  q : ℕ;  hq : q ∈ range MM
    --> ⊢ … = (PP p q + PP p q) * (kin p q - ∑ a ∈ range 97, ZZ a * att p q a)
    have tp:=tr p (mem_range.1 hp)
    --> tp : Trial (bas p)
    have tq:=tr q (mem_range.1 hq)
    --> tq : Trial (bas q)
    congr 1
    --> ⊢ … = kin p q - ∑ a ∈ range 97, ZZ a * att p q a
    simp only [nuc,sum_nucleiOf]
    --> ⊢ form₁ (fun y => -∑ x ∈ range 97, ZZ x / ‖y - !₂[XX x 0, XX x 1, XX x 2]‖) (bas p) (bas q) = …
    rw [form₁_eq (by fun_prop) tp tq,sub_eq_add_neg]
    --> ⊢ ∑ k, (∫ (x : Space), pd (unit k) (bas p) x * pd (unit k) (bas q) x) / 2 + ∫ (x : Space), (-∑ x_1 ∈ range 97, ZZ x_1 / ‖x - !₂[XX x_1 0, XX x_1 1, XX x_1 2]‖) * (bas p x * bas q x) = kin p q + -∑ a ∈ range 97, ZZ a * att p q a
    refine congrArg₂ _ ?_ ?_
    --> ⊢ ∑ k, (∫ (x : Space), pd (unit k) (bas p) x * pd (unit k) (bas q) x) / 2 = kin p q
    · simp only [bas,gto_slopes (e2 hp hq),kin,Finset.sum_range,Finset.prod_range,Fin.val_inj]
    --> ⊢ … = -∑ a ∈ range 97, ZZ a * att p q a
    simp only [neg_mul,integral_neg,sum_mul]
    --> ⊢ -∫ (a : Space), ∑ i ∈ range 97, ZZ i / ‖a - !₂[XX i 0, XX i 1, XX i 2]‖ * (bas p a * bas q a) = -∑ a ∈ range 97, ZZ a * att p q a
    rw [integral_finset_sum _ (fun _ _=>by fun_prop),neg_inj]
    --> ⊢ ∑ i ∈ range 97, ∫ (a : Space), … = ∑ a ∈ range 97, ZZ a * att p q a
    refine sum_congr rfl fun c _=>?_
    --> c : ℕ;  x✝ : c ∈ range 97
    --> ⊢ ∫ (a : Space), ZZ c / ‖a - !₂[XX c 0, XX c 1, XX c 2]‖ * (bas p a * bas q a) = ZZ c * att p q c
    simp only [div_eq_mul_one_div (ZZ c),mul_assoc,integral_const_mul,bas]
    --> ⊢ ZZ c * ∫ (a : Space), 1 / ‖a - !₂[XX c 0, XX c 1, XX c 2]‖ * (gto (ex p) (WithLp.toLp 2 fun k => AA p ↑k) (fun x => 0) a * gto (ex q) (WithLp.toLp 2 fun k => AA q ↑k) (fun x => 0) a) = ZZ c * att p q c
    rw [gto_coulomb (e2 hp hq)]
    --> ⊢ ZZ c * (2 * π / (ex p + ex q) * hermiteSum (ex p) (WithLp.toLp 2 fun k => AA p ↑k) (fun x => 0) (ex q) (WithLp.toLp 2 fun k => AA q ↑k) (fun x => 0) fun t => hermiteCoulomb 0 (ex p + ex q) t (productCentre (ex p) (WithLp.toLp 2 fun k => AA p ↑k) (ex q) (WithLp.toLp 2 fun k => AA q ↑k) - !₂[XX c 0, XX c 1, XX c 2])) = ZZ c * att p q c
    congr 1
    --> ⊢ … = att p q c
    simp [hermiteSum,hermiteCoulomb_zero,att,KK,ee,QQ,productCentre,sum_range_succ,prod_range_succ]
    ring
  --> ⊢ … ≤ 2 * π ^ 2 * E2
  · rw [div_le_iff₀ two_pos,show 2*π^2*E2*2=4*π^2*E2 by ring,feSym,mul_sum]
    --> ⊢ ∑ p ∈ range MM, … ≤ ∑ i ∈ range MM, 4 * π ^ 2 * ∑ q ∈ range MM, (row i q + ↑MM * (↑MM * (1 / 10 ^ 12)))
    refine sum_le_sum fun p hp=>?_
    --> p : ℕ;  hp : p ∈ range MM  ⊢ … ≤ 4 * π ^ 2 * ∑ q ∈ range MM, (row p q + ↑MM * (↑MM * (1 / 10 ^ 12)))
    rw [mul_sum]
    --> ⊢ … ≤ ∑ i ∈ range MM, 4 * π ^ 2 * (row p i + ↑MM * (↑MM * (1 / 10 ^ 12)))
    refine sum_le_sum fun q hq=>?_
    --> q : ℕ;  hq : q ∈ range MM  ⊢ … ≤ 4 * π ^ 2 * (row p q + ↑MM * (↑MM * (1 / 10 ^ 12)))
    trans 4*π^2*∑ r∈range MM,∑ s∈range MM,TT p q r s
    --> ⊢ … ≤ 4 * π ^ 2 * ∑ r ∈ range MM, ∑ s ∈ range MM, TT p q r s
    · simp only [mul_sum]
      --> ⊢ … ≤ ∑ x ∈ range MM, ∑ i ∈ range MM, 4 * π ^ 2 * TT p q x i
      refine sum_le_sum fun r hr=>sum_le_sum fun s hs=>le_of_eq ?_
      --> r : ℕ;  hr : r ∈ range MM;  s : ℕ;  hs : s ∈ range MM  ⊢ … = 4 * π ^ 2 * TT p q r s
      simp only [Pi.mul_apply,bas]
      --> ⊢ … * ∫ (y : Space) (z : Space), gto (ex p) (WithLp.toLp 2 fun k => AA p ↑k) (fun x => 0) y * gto (ex q) (WithLp.toLp 2 fun k => AA q ↑k) (fun x => 0) y * (gto (ex r) (WithLp.toLp 2 fun k => AA r ↑k) (fun x => 0) z * gto (ex s) (WithLp.toLp 2 fun k => AA s ↑k) (fun x => 0) z) / ‖y - z‖ = 4 * π ^ 2 * TT p q r s
      rw [gto_repulsion (e2 hp hq) (e2 hr hs)]
      simp [hermiteSum,hermiteCoulomb_zero,TT,RR,KK,ee,QQ,productCentre,sum_range_succ,prod_range_succ]
      generalize boys 0 _=B
      --> B : ℝ  ⊢ (long)
      generalize ex p+ex q=x
      --> x : ℝ  ⊢ (long)
      generalize ex r+ex s=y
      --> y : ℝ  ⊢ (long)
      ring
    --> ⊢ 4 * π ^ 2 * ∑ r ∈ range MM, ∑ s ∈ range MM, TT p q r s ≤ 4 * π ^ 2 * (row p q + ↑MM * (↑MM * (1 / 10 ^ 12)))
    refine mul_le_mul_of_nonneg_left ?_ (by positivity)
    --> ⊢ ∑ r ∈ range MM, ∑ s ∈ range MM, TT p q r s ≤ row p q + ↑MM * (↑MM * (1 / 10 ^ 12))
    trans ∑ r∈range MM,∑ s∈range MM,((if sm p q=0 then 0 else if sm r s=0 then 0 else TT p q r s)+1/10^12)
    --> ⊢ … ≤ ∑ r ∈ range MM, ∑ s ∈ range MM, ((if sm p q = 0 then 0 else if sm r s = 0 then 0 else TT p q r s) + 1 / 10 ^ 12)
    · refine sum_le_sum fun r hr=>sum_le_sum fun s hs=>?_
      --> r : ℕ;  hr : r ∈ range MM;  s : ℕ;  hs : s ∈ range MM
      --> ⊢ TT p q r s ≤ (if sm p q = 0 then 0 else if sm r s = 0 then 0 else TT p q r s) + 1 / 10 ^ 12
      have:=scr h hp hq hr hs
      --> this : sm p q = 0 ∨ sm r s = 0 → TT p q r s ≤ 1 / 10 ^ 12
      split_ifs with x y
      --> x : sm p q = 0  ⊢ TT p q r s ≤ 0 + 1 / 10 ^ 12
      · linarith [this (.inl x)]
      --> x : ¬sm p q = 0;  y : sm r s = 0  ⊢ TT p q r s ≤ 0 + 1 / 10 ^ 12
      · linarith [this (.inr y)]
      --> x : ¬sm p q = 0;  y : ¬sm r s = 0  ⊢ TT p q r s ≤ TT p q r s + 1 / 10 ^ 12
      · linarith
    --> ⊢ ∑ r ∈ range MM, ∑ s ∈ range MM, ((if sm p q = 0 then 0 else if sm r s = 0 then 0 else TT p q r s) + 1 / 10 ^ 12) ≤ …
    by_cases x:sm p q=0 <;> simp [row,x,sum_add_distrib]
end
end

-- Module Main
def Main.Facts : Prop :=
  (((-((273419 : ℝ))) / (100 : ℝ)) ≤ Numerics.«LB») ∧
  (Numerics.«UB» < ((-((178530 : ℝ))) / (100 : ℝ))) ∧
  True
theorem Facts.Lo (h : _root_.Facts) : Lo.Facts := …  -- left out, as it's much like another proof
theorem Facts.Up (h : _root_.Facts) : Up.Facts :=
  ⟨h.2.2.2.2.2.2.2.2.2.1, h.2.2.2.2.2.2.2.2.2.2.1, h.2.2.2.2.2.2.2.2.2.2.2.1, trivial⟩
theorem Facts.Main (h : _root_.Facts) : Main.Facts :=
  ⟨h.2.2.2.2.2.2.2.2.2.2.2.2.1, h.2.2.2.2.2.2.2.2.2.2.2.2.2.1, trivial⟩
section
theorem main : Facts → Claim (-2734.19) ∧ ¬Claim (-1785.30) := by
  intro h
  --> h : Facts
  have a := lower h.Lo
  --> a : Numerics.LB ≤ quantity
  have b := upper h.Up
  --> b : quantity ≤ Numerics.UB
  obtain ⟨c,d,-⟩ := h.Main
  --> c : -273419 / 100 ≤ Numerics.LB;  d : Numerics.UB < -178530 / 100
  unfold Claim
  --> ⊢ -2734.19 ≤ quantity ∧ ¬-1785.30 ≤ quantity
  push_cast at c d
  constructor <;> linarith
end
```
